# Energy of MgHe¹⁰⁺ with its nuclei 1.3 bohr apart: bounds proved in Lean

## Problem

I want rigorous lower and upper bounds on the ground-state energy of MgHe¹⁰⁺ with its nuclei 1.3 bohr apart, in hartree. It has 4 electrons, whose total spin is free. The Hamiltonian is the nonrelativistic Coulomb one, with fixed point nuclei, and the energy includes their repulsion. The Lean file below gives their positions in bohr.

## Result

The exact value is between -163.749 and -149.8825. The bounds differ by 8.5% of the size of the lower one.

## The claim in Lean 4

```lean
import Mathlib

open MeasureTheory

abbrev Space := EuclideanSpace ℝ (Fin 3)

/-- `N` quantum particles: their masses, their potential energy, and a condition on their wave function. -/
structure Particles (N : ℕ) where
  mass : Fin N → ℝ
  potential : (Fin N → Space) → ℝ
  Allowed : ((Fin N → Space) → ℝ) → Prop

def Particles.IsState {N : ℕ} (S : Particles N) (ψ : (Fin N → Space) → ℝ) : Prop :=
  ContDiff ℝ (⊤ : ℕ∞) ψ ∧ HasCompactSupport ψ ∧ S.Allowed ψ ∧ ∫ x, ψ x ^ 2 = 1

noncomputable def kinetic {N : ℕ} (mass : Fin N → ℝ) (ψ : (Fin N → Space) → ℝ)
    (x : Fin N → Space) : ℝ :=
  ∑ i, ∑ k, fderiv ℝ ψ x (Pi.single i (EuclideanSpace.single k 1)) ^ 2 / (2 * mass i)

noncomputable def Particles.energy {N : ℕ} (S : Particles N) (ψ : (Fin N → Space) → ℝ) : ℝ :=
  ∫ x, (kinetic S.mass ψ x + S.potential x * ψ x ^ 2)

noncomputable def Particles.groundEnergy {N : ℕ} (S : Particles N) : ℝ :=
  sInf (S.energy '' {ψ | S.IsState ψ})

/-- The Pauli principle for electrons, of which the first `up` have spin up and the rest spin down. -/
def Pauli {N : ℕ} (up : ℕ) (ψ : (Fin N → Space) → ℝ) : Prop :=
  ∀ i j : Fin N, i ≠ j → (i.val < up ↔ j.val < up) → ∀ x, ψ (x ∘ Equiv.swap i j) = -ψ x

/-- The Coulomb energy of electrons at `x`, among nuclei given as (charge, position). -/
noncomputable def coulomb {N : ℕ} (nuclei : List (ℝ × Space)) (x : Fin N → Space) : ℝ :=
  ∑ i, ((∑ j ∈ Finset.Iio i, 1 / ‖x i - x j‖) - (nuclei.map fun n => n.1 / ‖x i - n.2‖).sum)

/-- The Coulomb repulsion of the nuclei, with each pair counted once. -/
noncomputable def nuclearRepulsion : List (ℝ × Space) → ℝ
  | [] => 0
  | n :: rest => (rest.map fun m => n.1 * m.1 / ‖n.2 - m.2‖).sum + nuclearRepulsion rest

/-- `N` electrons, `up` of them with spin up, among fixed nuclei. -/
noncomputable def molecule (N up : ℕ) (nuclei : List (ℝ × Space)) : Particles N where
  mass _ := 1
  potential x := coulomb nuclei x + nuclearRepulsion nuclei
  Allowed := Pauli up

/-- The same particles, with a further condition on their wave function. -/
def Particles.restrict {N : ℕ} (S : Particles N) (P : ((Fin N → Space) → ℝ) → Prop) : Particles N :=
  { S with Allowed := fun ψ => S.Allowed ψ ∧ P ψ }

/-- The same particles, with `V` added to their potential energy. -/
def Particles.perturb {N : ℕ} (S : Particles N) (V : (Fin N → Space) → ℝ) : Particles N :=
  { S with potential := fun x => S.potential x + V x }

/-- The energy levels, by the min-max principle. They are counted from 0, with multiplicity. -/
noncomputable def Particles.level {N : ℕ} (S : Particles N) (k : ℕ) : ℝ :=
  sInf {E | ∃ ψ : Fin (k + 1) → (Fin N → Space) → ℝ, ∀ c : Fin (k + 1) → ℝ, ∑ a, c a ^ 2 = 1 →
    S.IsState (∑ a, c a • ψ a) ∧ S.energy (∑ a, c a • ψ a) ≤ E}

noncomputable def mean {N : ℕ} (f ψ : (Fin N → Space) → ℝ) : ℝ :=
  ∫ x, f x * ψ x ^ 2

/-- The value of `A` in the ground state, or its least value if there are several: the lower limit of
`A ψ` as the energy of `ψ` tends to the lowest. -/
noncomputable def Particles.groundValue {N : ℕ} (S : Particles N) (A : ((Fin N → Space) → ℝ) → ℝ) : ℝ :=
  sSup {a | ∃ ε > 0, ∀ ψ, S.IsState ψ → S.energy ψ ≤ S.groundEnergy + ε → a ≤ A ψ}

noncomputable def nuclei : List (ℝ × Space) :=
  [(12, !₂[0, 0, -0.186]), (2, !₂[0, 0, 1.114])]

noncomputable def quantity : ℝ :=
  (molecule 4 2 nuclei).groundEnergy

def Claim (bound : ℝ) : Prop :=
  bound ≤ quantity
```

## Numerical facts

These assertions were checked in ball arithmetic. The proof assumes them, as the proposition `Facts` about exact real numbers, with their definitions in the namespace `Numerics`. A body of `...` stands for an array in the certificate.

```python
# Left out here: 82 repetitive lines, which define qm_avg_inv, qm_avg_inv_sq, qm_avg_sq_div, qm_avg_inv_inv, qm_eliminate, qm_gauss_derivative, qm_gauss_coefficient, qm_boys_down, qm_hermite_coulomb, qm_expansion, qm_product, qm_overlap and more.

def er(i:Nat,p:Nat)->Real: ...
def ea(i:Nat,p:Nat)->Real:
    return exp(er(i,p))
def ec(i:Nat,p:Nat)->Real: ...
def ex(i:Nat,p:Nat,k:Nat)->Real: ...
def nuc(n:Nat,k:Nat)->Real:
    return (-0.186 if n==0 else 1.114) if k==2 else 0
def es(i:Nat,p:Nat,k:Nat)->Real:
    return ex(i,p,k)+nuc(0,k)
def mom(K:Real,ss:Real,tt:Real,st:Real,pp:Real,sp:Real,tp:Real,a:Real,b:Real,z:Real,c:Real,d:Real,w:Real)->Real:
    return a*c*((ss+3/2*K)*(tt+3/2*K)+2*K*st+3/2*K**2)+a*d*(ss+3/2*K)+b*c*(tt+3/2*K)+b*d+a*w*qm_avg_sq_div(K,K,K,pp,sp,ss)+c*z*qm_avg_sq_div(K,K,K,pp,tp,tt)+(b*w+d*z)*qm_avg_inv(K,pp)+z*w*qm_avg_inv_sq(K,pp)
def prim(n:Nat,i:Nat,t:Real,e:Real,z:Real,j:Nat,u:Real,f:Real,w:Real,p:Nat,q:Nat)->Real:
    a=ea(i,p)
    b=ea(j,q)
    def m(k:Nat)->Real:
        return (a*es(i,p,k)+b*es(j,q,k))/(a+b)
    def S(k:Nat)->Real:
        return m(k)-es(i,p,k)
    def T(k:Nat)->Real:
        return m(k)-es(j,q,k)
    def P(k:Nat)->Real:
        return m(k)-nuc(n,k)
    ss=sum(S(k)**2 for k in range(3))
    tt=sum(T(k)**2 for k in range(3))
    return exp(-a*ss-b*tt)*sqrt(pi*(1/(a+b)))**3*mom(1/(a+b),ss,tt,sum(S(k)*T(k) for k in range(3)),sum(P(k)**2 for k in range(3)),sum(S(k)*P(k) for k in range(3)),sum(T(k)*P(k) for k in range(3)),-2*t*a**2,3*t*a+e,z,-2*u*b**2,3*u*b+f,w)
def el(n:Nat,i:Nat,t:Real,e:Real,z:Real,j:Nat,u:Real,f:Real,w:Real)->Real:
    return sum(ec(i,p)*prim(n,i,t,e,z,j,u,f,w,p,q)*ec(j,q) for p in range(140) for q in range(140))

def QQ(i:Nat,j:Nat,e:Real,d:Real)->Real:
    return el(0,i,1,e,-12,j,0,1,0)+el(1,i,0,d,-2,j,0,1,0)
def GG(i:Nat,j:Nat)->Real:
    return (201*el(0,i,1,18,-12,j,1,18,-12)+1.005*el(1,i,0,0,-2,j,0,0,-2))/2.03
assert psd(4,lambda i,j:-QQ(i,j,18,0)-GG(i,j)-(0.00001 if i==j else 0))
assert show(QQ(4,4,72,-51.97))<=-1
assert show(10001*el(0,4,1,72,-12,4,1,72,-12)+1.0001*el(1,4,0,-51.97,-2,4,0,-51.97,-2))<=53.53
assert 7.15<=show(QQ(4,5,72,-51.97))
assert abs(el(0,5,0,1,0,5,0,1,0)-1)<=0.000001
assert all(ec(5,p+1)==0 for p in range(139))
def RR(a:Real)->Real:
    return sqrt(pi**2*a**2)**3*qm_avg_sq_div(a+a,a+a,a+a,0,0,0)
assert show(ec(5,0)**4*RR(1/(2*ea(5,0))))<=0.1807

def ua(p:Nat)->Real: ...
def uz(p:Nat)->Real: ...
def uc(s:Nat,i:Nat,p:Nat)->Real: ...
def ba(p:Nat)->Real:
    return exp(ua(p))
def bx(p:Nat,k:Nat)->Real:
    return uz(p) if k==2 else 0
def bc(p:Nat,q:Nat,k:Nat)->Real:
    return (ba(p)*bx(p,k)+ba(q)*bx(q,k))/(ba(p)+ba(q))
def bh(p:Nat,q:Nat,x:Real)->Real:
    return qm_product(ba(p),bx(p,0),0,ba(q),bx(q,0),0,0)*(qm_product(ba(p),bx(p,1),0,ba(q),bx(q,1),0,0)*(qm_product(ba(p),bx(p,2),0,ba(q),bx(q,2),0,0)*x))
@table(30,30)
def bS(p:Nat,q:Nat)->Real:
    return qm_overlap(ba(p),bx(p,0),0,ba(q),bx(q,0),0)*qm_overlap(ba(p),bx(p,1),0,ba(q),bx(q,1),0)*qm_overlap(ba(p),bx(p,2),0,ba(q),bx(q,2),0)
def bT(p:Nat,q:Nat)->Real:
    return qm_slopes(ba(p),bx(p,0),0,ba(q),bx(q,0),0)*qm_overlap(ba(p),bx(p,1),0,ba(q),bx(q,1),0)*qm_overlap(ba(p),bx(p,2),0,ba(q),bx(q,2),0)+qm_overlap(ba(p),bx(p,0),0,ba(q),bx(q,0),0)*qm_slopes(ba(p),bx(p,1),0,ba(q),bx(q,1),0)*qm_overlap(ba(p),bx(p,2),0,ba(q),bx(q,2),0)+qm_overlap(ba(p),bx(p,0),0,ba(q),bx(q,0),0)*qm_overlap(ba(p),bx(p,1),0,ba(q),bx(q,1),0)*qm_slopes(ba(p),bx(p,2),0,ba(q),bx(q,2),0)
def bV(p:Nat,q:Nat,n:Nat)->Real:
    return 2*pi/(ba(p)+ba(q))*bh(p,q,qm_hermite_coulomb(ba(p)+ba(q),0,0,0,bc(p,q,0)-nuc(n,0),bc(p,q,1)-nuc(n,1),bc(p,q,2)-nuc(n,2)))
def bG(p:Nat,q:Nat,r:Nat,s:Nat)->Real:
    return 2*pi**2*sqrt(pi/((ba(p)+ba(q))+(ba(r)+ba(s))))/((ba(p)+ba(q))*(ba(r)+ba(s)))*bh(p,q,bh(r,s,qm_hermite_coulomb((ba(p)+ba(q))*(ba(r)+ba(s))/((ba(p)+ba(q))+(ba(r)+ba(s))),0,0,0,bc(p,q,0)-bc(r,s,0),bc(p,q,1)-bc(r,s,1),bc(p,q,2)-bc(r,s,2))))
@table(2,2)
def bW0(i:Nat,j:Nat)->Real:
    return sum(uc(0,j,p)*sum(bS(p,q)*uc(0,i,q) for q in range(30)) for p in range(30))-sum(bW0(k,j)*bW0(k,i)/bW0(k,k) for k in range(i))
@table(2,30)
def bU0(i:Nat,p:Nat)->Real:
    return (uc(0,i,p)-sum(bW0(k,i)/sqrt(bW0(k,k))*bU0(k,p) for k in range(i)))/sqrt(bW0(i,i))
@table(30,30)
def bP0(p:Nat,q:Nat)->Real:
    return sum(bU0(i,p)*bU0(i,q) for i in range(2))
assert all(0<bW0(i,i) for i in range(2))
@table(2,2)
def bW1(i:Nat,j:Nat)->Real:
    return sum(uc(1,j,p)*sum(bS(p,q)*uc(1,i,q) for q in range(30)) for p in range(30))-sum(bW1(k,j)*bW1(k,i)/bW1(k,k) for k in range(i))
@table(2,30)
def bU1(i:Nat,p:Nat)->Real:
    return (uc(1,i,p)-sum(bW1(k,i)/sqrt(bW1(k,k))*bU1(k,p) for k in range(i)))/sqrt(bW1(i,i))
@table(30,30)
def bP1(p:Nat,q:Nat)->Real:
    return sum(bU1(i,p)*bU1(i,q) for i in range(2))
assert all(0<bW1(i,i) for i in range(2))
assert show(240/13+sum((bP0(p,q)+bP1(p,q))*(bT(p,q)/2-12*bV(p,q,0)-2*bV(p,q,1)) for p in range(30) for q in range(30))+sum(((bP0(p,q)+bP1(p,q))*(bP0(r,s)+bP1(r,s))-bP0(p,s)*bP0(q,r)-bP1(p,s)*bP1(q,r))*bG(p,q,r,s) for p in range(30) for q in range(30) for r in range(30) for s in range(30))/2)< -149.8825
```

The certificate's arrays, by value or by size: er: 6 × 140; ec: 6 × 140; ex: 6 × 140 × 3; ua: 30; uz: 30; uc: 2 × 2 × 30.

The calls to `show` printed:

```text
[-1.000008624415011673860380 +/- 1.94e-25]
[53.51449738703428259251240 +/- 2.31e-24]
[7.157007772085307901528604 +/- 3.11e-25]
[0.1806852728191264601365305 +/- 2.25e-26]
[-149.8825953667315604896878 +/- 2.04e-23]
```

## Proof

Comments that start with `-->` or `/->` are Lean's own output: what is new in the first goal and its hypotheses before the next tactic, apart from very long entries. In them, … is a subterm that hasn't changed since that goal or hypothesis was last shown.

```lean
-- Left out here: 1484 repetitive declarations (Config, unit, unitOf, …, admits_confined).
section
open QM QM.ECG Numerics Finset
noncomputable section
def gs (a:ℝ) (s x:Space):ℝ := Real.exp (-a*‖x-s‖^2)
lemma nsq (x:Space):‖x‖^2=∑ k,x k^2 := by simp [EuclideanSpace.norm_sq_eq]
lemma inn (x y:Space):inner ℝ x y=∑ k,x k*y k := by simp [PiLp.inner_apply,mul_comm]
lemma dpos (n:ℕ) {k:ℝ} (h:0<k):(Matrix.diagonal fun _:Fin n=>k).PosDef := Matrix.PosDef.diagonal fun _=>h
lemma momE {k:ℝ} (h:0<k) (m s t P:Space) (a b z c d w:ℝ):
 ∫ x,((a*‖x-s‖^2+b+z/‖x-P‖)*(c*‖x-t‖^2+d+w/‖x-P‖))*gs k⁻¹ m x = √(Real.pi*k)^3*mom k (‖m-s‖^2) (‖m-t‖^2) (inner ℝ (m-s) (m-t)) (‖m-P‖^2) (inner ℝ (m-s) (m-P)) (inner ℝ (m-t) (m-P)) a b z c d w := by
 have K:=dpos 1 h
 --> K : (Matrix.diagonal fun x => k).PosDef
 let u:Fin 1→ℝ:=fun _=>1
 have U:u≠0:=fun h=>one_ne_zero (congrFun h 0)
 have C (x:Config 1):combo u x=x 0:=by simp [combo,u]
 have V:cov (Matrix.diagonal fun _=>k) u u=k:=by simp [cov,u]
 --> V : cov (Matrix.diagonal fun x => k) u u = k
 have A:=avg_comp_combo K U (fun _=>m) fun x=>(a*‖x-s‖^2+b+z/‖x-P‖)*(c*‖x-t‖^2+d+w/‖x-P‖)
 --> A : (avg (Matrix.diagonal fun x => k) (fun x => m) fun x => (a * ‖combo u x - s‖ ^ 2 + b + z / ‖combo u x - P‖) * (c * ‖combo u x - t‖ ^ 2 + d + w / ‖combo u x - P‖)) = (∫ (y : Space), (a * ‖y - s‖ ^ 2 + b + z / ‖y - P‖) * (c * ‖y - t‖ ^ 2 + d + w / ‖y - P‖) * Real.exp (-(cov (Matrix.diagonal fun x => k) u u)⁻¹ * ‖y - combo u fun x => m‖ ^ 2)) / √(Real.pi * cov (Matrix.diagonal fun x => k) u u) ^ 3
 have h1:=avg_sq_mul_sq K (fun _=>m) u u
 have h2:=fun s=>avg_inner K (fun _=>m) u u s s
 --> h2 : ∀ (s : Space), (avg (Matrix.diagonal fun x => k) (fun x => m) fun x => inner ℝ (combo u x - s) (combo u x - s)) = inner ℝ ((combo u fun x => m) - s) ((combo u fun x => m) - s) + 3 / 2 * cov (Matrix.diagonal fun x => k) u u
 have h3:=avg_sq_div_norm K U (fun _=>m) u
 --> h3 : ∀ (P Q : Space), (avg (Matrix.diagonal fun x => k) (fun x => m) fun x => ‖combo u x - Q‖ ^ 2 / ‖combo u x - P‖) = qm_avg_sq_div (cov (Matrix.diagonal fun x => k) u u) (cov (Matrix.diagonal fun x => k) u u) (cov (Matrix.diagonal fun x => k) u u) (‖(combo u fun x => m) - P‖ ^ 2) (inner ℝ ((combo u fun x => m) - Q) ((combo u fun x => m) - P)) (‖(combo u fun x => m) - Q‖ ^ 2)
 have h4:=avg_inv K U (fun _=>m)
 --> h4 : ∀ (P : Space), (avg (Matrix.diagonal fun x => k) (fun x => m) fun x => 1 / ‖combo u x - P‖) = qm_avg_inv (cov (Matrix.diagonal fun x => k) u u) (‖(combo u fun x => m) - P‖ ^ 2)
 have h5:=avg_inv_sq K U (fun _=>m)
 --> h5 : ∀ (P : Space), (avg (Matrix.diagonal fun x => k) (fun x => m) fun x => 1 / ‖combo u x - P‖ ^ 2) = qm_avg_inv_sq (cov (Matrix.diagonal fun x => k) u u) (‖(combo u fun x => m) - P‖ ^ 2)
 simp only [C,V,real_inner_self_eq_norm_sq] at A h1 h2 h3 h4 h5
 --> A : (avg (Matrix.diagonal fun x => k) (fun x => m) fun x => (a * ‖x 0 - s‖ ^ 2 + b + z / ‖x 0 - P‖) * (c * ‖x 0 - t‖ ^ 2 + d + w / ‖x 0 - P‖)) = (∫ (y : Space), … * Real.exp (-k⁻¹ * ‖y - m‖ ^ 2)) / √(Real.pi * k) ^ 3
 --> h1 : ∀ (P Q : Space), (avg (Matrix.diagonal fun x => k) (fun x => m) fun x => ‖x 0 - P‖ ^ 2 * ‖x 0 - Q‖ ^ 2) = (‖m - P‖ ^ 2 + 3 / 2 * k) * (‖m - Q‖ ^ 2 + 3 / 2 * k) + 2 * k * inner ℝ (m - P) (m - Q) + 3 / 2 * k ^ 2
 --> h2 : ∀ (s : Space), (avg (Matrix.diagonal fun x => k) (fun x => m) fun x => ‖x 0 - s‖ ^ 2) = ‖m - s‖ ^ 2 + 3 / 2 * k
 --> h3 : ∀ (P Q : Space), (avg (Matrix.diagonal fun x => k) (fun x => m) fun x => ‖x 0 - Q‖ ^ 2 / ‖x 0 - P‖) = qm_avg_sq_div k k k (‖m - P‖ ^ 2) (inner ℝ (m - Q) (m - P)) (‖m - Q‖ ^ 2)
 --> h4 : ∀ (P : Space), (avg (Matrix.diagonal fun x => k) (fun x => m) fun x => 1 / ‖x 0 - P‖) = qm_avg_inv k (‖m - P‖ ^ 2)
 --> h5 : ∀ (P : Space), (avg (Matrix.diagonal fun x => k) (fun x => m) fun x => 1 / ‖x 0 - P‖ ^ 2) = qm_avg_inv_sq k (‖m - P‖ ^ 2)
 rw [eq_div_iff (by positivity)] at A
 --> A : … * √(Real.pi * k) ^ 3 = ∫ (y : Space), …
 unfold gs
 --> ⊢ ∫ (x : Space), … * Real.exp (-k⁻¹ * ‖x - m‖ ^ 2) = …
 rw [←A,mul_comm]
 --> ⊢ (√(Real.pi * k) ^ 3 * avg (Matrix.diagonal fun x => k) (fun x => m) fun x => (a * ‖x 0 - s‖ ^ 2 + b + z / ‖x 0 - P‖) * (c * ‖x 0 - t‖ ^ 2 + d + w / ‖x 0 - P‖)) = …
 congr 1
 --> ⊢ (avg (Matrix.diagonal fun x => k) (fun x => m) …) = …
 have E (S T r:ℝ):(a*S+b+z/r)*(c*T+d+w/r)=a*c*(S*T)+a*d*S+b*c*T+b*d+a*w*(S/r)+c*z*(T/r)+(b*w+d*z)*(1/r)+z*w*(1/r^2):=by ring
 simp only [E]
 --> ⊢ (avg (Matrix.diagonal fun x => k) (fun x => m) fun x => a * c * (‖x 0 - s‖ ^ 2 * ‖x 0 - t‖ ^ 2) + a * d * ‖x 0 - s‖ ^ 2 + b * c * ‖x 0 - t‖ ^ 2 + b * d + a * w * (‖x 0 - s‖ ^ 2 / ‖x 0 - P‖) + c * z * (‖x 0 - t‖ ^ 2 / ‖x 0 - P‖) + (b * w + d * z) * (1 / ‖x 0 - P‖) + z * w * (1 / ‖x 0 - P‖ ^ 2)) = …
 simp (disch:=first|exact K|fun_prop) only [avg_add,avg_const_mul,avg_const,h1,h2,h3,h4,h5,mom]
lemma gmul {a b:ℝ} (h:0<a+b) (s t x:Space):gs a s x*gs b t x=Real.exp (-a*‖productCentre a s b t-s‖^2-b*‖productCentre a s b t-t‖^2)*gs (1/(a+b))⁻¹ (productCentre a s b t) x:=by
 simp only [gs,←Real.exp_add,nsq,Fin.sum_univ_three,productCentre,PiLp.sub_apply]
 congr 1;field_simp;ring
def pt (f:ℕ→ℝ):Space:=.toLp 2 fun k=>f k
lemma eap(i p):0<ea i p:=Real.exp_pos _
def bs (i p:ℕ) (x:Space):=gs (ea i p) (pt (es i p)) x
@[fun_prop] lemma bsT(i p):Trial (bs i p):=by
 have:=eap i p
 --> this : 0 < ea i p
 unfold bs gs;/-> ⊢ Trial fun x => Real.exp (-ea i p * ‖x - pt (es i p)‖ ^ 2) -/ fun_prop (disch:=positivity)
def pr (n i:ℕ) (t e z:ℝ) (p:ℕ) (x:Space):=(-2*t*ea i p^2*‖x-pt (es i p)‖^2+(3*t*ea i p+e)+z/‖x-pt (nuc n)‖)*bs i p x
@[fun_prop] lemma prD(n i t e z p):Decays₂ (pr n i t e z p):=by unfold pr;/-> ⊢ Decays₂ fun x => (-2 * t * ea i p ^ 2 * ‖x - pt (es i p)‖ ^ 2 + (3 * t * ea i p + e) + z / ‖x - pt (nuc n)‖) * bs i p x -/ fun_prop
def ob (n i:ℕ) (t e z:ℝ) (x:Space):=∑ p∈range 140,ec i p*pr n i t e z p x
@[fun_prop] lemma obD(n i t e z):Decays₂ (ob n i t e z):=by unfold ob;/-> ⊢ Decays₂ fun x => ∑ p ∈ range 140, ec i p * pr n i t e z p x -/ fun_prop
lemma elE(n i t e z j u f w):∫ x,ob n i t e z x*ob n j u f w x=el n i t e z j u f w:=by
 unfold ob el
 --> ⊢ ∫ (x : Space), (∑ p ∈ range 140, ec i p * pr n i t e z p x) * ∑ p ∈ range 140, ec j p * pr n j u f w p x = ∑ p ∈ range 140, ∑ q ∈ range 140, ec i p * prim n i t e z j u f w p q * ec j q
 rw [integral_sum_mul_sum _ _ _ _ (by intros;/-> a✝¹ : i✝ ∈ range 140;  a✝ : j✝ ∈ range 140  ⊢ Integrable (fun x => pr n i t e z i✝ x * pr n j u f w j✝ x) volume -/ fun_prop)]
 --> ⊢ ∑ i_1 ∈ range 140, ∑ j_1 ∈ range 140, (ec i i_1 * ∫ (x : Space), pr n i t e z i_1 x * pr n j u f w j_1 x) * ec j j_1 = …
 refine sum_congr rfl fun p _=>sum_congr rfl fun q _=>?_
 --> p : ℕ;  x✝¹ : p ∈ range 140;  q : ℕ;  x✝ : q ∈ range 140
 --> ⊢ (ec i p * ∫ (x : Space), pr n i t e z p x * pr n j u f w q x) * ec j q = …
 congr 2
 --> ⊢ ∫ (x : Space), pr n i t e z p x * pr n j u f w q x = prim n i t e z j u f w p q
 have h:=add_pos (eap i p) (eap j q)
 --> h : 0 < ea i p + ea j q
 unfold pr
 --> ⊢ ∫ (x : Space), (-2 * t * ea i p ^ 2 * ‖x - pt (es i p)‖ ^ 2 + (3 * t * ea i p + e) + z / ‖x - pt (nuc n)‖) * bs i p x * ((-2 * u * ea j q ^ 2 * ‖x - pt (es j q)‖ ^ 2 + (3 * u * ea j q + f) + w / ‖x - pt (nuc n)‖) * bs j q x) = prim n i t e z j u f w p q
 simp only [mul_mul_mul_comm _ (bs i p _)]
 --> ⊢ ∫ (x : Space), … * … * (bs i p x * bs j q x) = prim n i t e z j u f w p q
 simp only [bs,gmul h,mul_left_comm _ (Real.exp _)]
 --> ⊢ ∫ (x : Space), Real.exp (-ea i p * ‖productCentre (ea i p) (pt (es i p)) (ea j q) (pt (es j q)) - pt (es i p)‖ ^ 2 - ea j q * ‖productCentre (ea i p) (pt (es i p)) (ea j q) (pt (es j q)) - pt (es j q)‖ ^ 2) * (… * gs (1 / (ea i p + ea j q))⁻¹ (productCentre (ea i p) (pt (es i p)) (ea j q) (pt (es j q))) x) = prim n i t e z j u f w p q
 rw [integral_const_mul,momE (by positivity),←mul_assoc]
 simp only [prim,nsq,inn,Finset.sum_range]
 rfl
def uu (i:ℕ) (x:Space):=∑ p∈range 140,ec i p*bs i p x
@[fun_prop] lemma uuT(i):Trial (uu i):=by unfold uu;/-> ⊢ Trial fun x => ∑ p ∈ range 140, ec i p * bs i p x -/ fun_prop
lemma uuE(n i x):uu i x=ob n i 0 1 0 x:=by simp [uu,ob,pr]
def vv (x:Space):ℝ:= -12/‖x-pt (nuc 0)‖+ -2/‖x-pt (nuc 1)‖
@[fun_prop] lemma vvW:Weight vv:=by unfold vv;/-> ⊢ Weight fun x => -12 / ‖x - pt (nuc 0)‖ + -2 / ‖x - pt (nuc 1)‖ -/ fun_prop
lemma bsG(i p):bs i p=gto (ea i p) (pt (es i p)) 0:=by ext x;/-> x : Space  ⊢ bs i p x = gto (ea i p) (pt (es i p)) 0 x -/ simp [bs,gs,gto]
lemma actE(i:ℕ) (e d:ℝ) {f} (hf:Trial f):form₁ vv (uu i) f+(e+d)*(∫ x,uu i x*f x)=∫ x,(ob 0 i 1 e (-12) x+ob 1 i 0 d (-2) x)*f x:=by
 have A (p):form₁ vv (bs i p) f=∫ x,(pr 0 i 1 e (-12) p x+pr 1 i 0 d (-2) p x-(e+d)*bs i p x)*f x:=by
  refine green₁ [] vvW (bsT i p) hf (Decays₂.weight (by fun_prop)) (fun x _=>ContDiff.contDiffAt (by rw [bsG];fun_prop)) fun x _=>?_
  --> x : Space;  x✝ : x ∉ []
  --> ⊢ -lap (bs i p) x / 2 + vv x * bs i p x = pr 0 i 1 e (-12) p x + pr 1 i 0 d (-2) p x - (e + d) * bs i p x
  simp only [pr,bsG,lap_gto]
  simp [gto,Fin.sum_univ_three,Fin.prod_univ_three,nsq,vv]
  ring
 have B:=form₁_sum_sum (u:=bs i) (w:=fun _:ℕ=>f) vvW (range 140) {0} (ec i) (fun _=>1) (fun _ _=>bsT _ _) (fun _ _=>hf)
 --> B : (form₁ vv (fun x => ∑ i_1 ∈ range 140, ec i i_1 * bs i i_1 x) fun x => ∑ j ∈ {0}, 1 * f x) = ∑ i_1 ∈ range 140, ∑ j ∈ {0}, ec i i_1 * form₁ vv (bs i i_1) f * 1
 simp only [sum_singleton,one_mul,mul_one,A,←integral_const_mul] at B
 --> B : (form₁ vv … fun x => f x) = ∑ x ∈ range 140, ∫ (a : Space), ec i x * ((pr 0 i 1 e (-12) x a + pr 1 i 0 d (-2) x a - (e + d) * bs i x a) * f a)
 erw [B]
 --> ⊢ (∑ x ∈ range 140, ∫ (a : Space), ec i x * ((pr 0 i 1 e (-12) x a + pr 1 i 0 d (-2) x a - (e + d) * bs i x a) * f a)) + … = …
 rw [←integral_finsetSum _ (by intros;fun_prop),←integral_const_mul,←integral_add (by fun_prop) (by fun_prop)]
 --> ⊢ ∫ (a : Space), ∑ i_1 ∈ range 140, ec i i_1 * ((pr 0 i 1 e (-12) i_1 a + pr 1 i 0 d (-2) i_1 a - (e + d) * bs i i_1 a) * f a) + (e + d) * (uu i a * f a) = …
 congr 1;ext x
 --> x : Space
 --> ⊢ ∑ i_1 ∈ range 140, ec i i_1 * ((pr 0 i 1 e (-12) i_1 x + pr 1 i 0 d (-2) i_1 x - (e + d) * bs i i_1 x) * f x) + (e + d) * (uu i x * f x) = …
 simp only [uu,ob,sum_mul,mul_sum,←sum_add_distrib]
 --> ⊢ ∑ x_1 ∈ range 140, (ec i x_1 * ((pr 0 i 1 e (-12) x_1 x + pr 1 i 0 d (-2) x_1 x - (e + d) * bs i x_1 x) * f x) + (e + d) * (ec i x_1 * bs i x_1 x * f x)) = ∑ i_1 ∈ range 140, (ec i i_1 * pr 0 i 1 e (-12) i_1 x + ec i i_1 * pr 1 i 0 d (-2) i_1 x) * f x
 exact sum_congr rfl fun _ _=>by ring
lemma crossE(i j e d):∫ x,(ob 0 i 1 e (-12) x+ob 1 i 0 d (-2) x)*uu j x=el 0 i 1 e (-12) j 0 1 0+el 1 i 0 d (-2) j 0 1 0:=by
 simp only [←elE,←uuE,add_mul]
 --> ⊢ ∫ (x : Space), ob 0 i 1 e (-12) x * uu j x + ob 1 i 0 d (-2) x * uu j x = (∫ (x : Space), ob 0 i 1 e (-12) x * uu j x) + ∫ (x : Space), ob 1 i 0 d (-2) x * uu j x
 exact integral_add (by fun_prop) (by fun_prop)
lemma few5:FewBelow Trial (form₁ vv) (-18) 5:=by
 refine fewBelow_trial vvW ((isL2Form_form₁ vvW).test.fewBelow (hydrogenShells 2) (fun q x=>hydrogenState 18 q (x-pt (nuc 0))) (fun q h=>?_) (by decide) fun f hf h=>?_)
 --> q : ℕ × ℤ × ℕ;  h : q ∈ hydrogenShells 2
 --> ⊢ MemLp (fun x => hydrogenState 18 q (x - pt (nuc 0))) 2 volume
 · exact ((trial_hydrogenState (Z:=18) (by norm_num) h).comp (A:=fun x:Space=>x-pt (nuc 0)) (by fun_prop)).memLp
 --> f : Space → ℝ;  hf : Test f
 --> h : ∀ a ∈ hydrogenShells 2, ∫ (x : Space), hydrogenState 18 a (x - pt (nuc 0)) * f x = 0
 --> ⊢ -18 * ∫ (x : Space), f x ^ 2 ≤ form₁ vv f f
 have A:=hydrogen_shells (Z:=18) (by norm_num) (pt (nuc 0)) 2 hf
 --> A : (bohrLevel 18 2 * ∫ (x : Space), f x ^ 2) - ∑ q ∈ hydrogenShells 2, (bohrLevel 18 2 - bohrLevel 18 (q.2.2 + q.1)) * (∫ (x : Space), hydrogenState 18 q (x - pt (nuc 0)) * f x) ^ 2 ≤ form₁ (fun x => -18 / ‖x - pt (nuc 0)‖) f f
 have B:=hydrogen_shells (Z:=6) (by norm_num) (pt (nuc 1)) 0 hf
 --> B : (bohrLevel 6 0 * ∫ (x : Space), f x ^ 2) - ∑ q ∈ hydrogenShells 0, (bohrLevel 6 0 - bohrLevel 6 (q.2.2 + q.1)) * (∫ (x : Space), hydrogenState 6 q (x - pt (nuc 1)) * f x) ^ 2 ≤ form₁ (fun x => -6 / ‖x - pt (nuc 1)‖) f f
 rw [sum_eq_zero (fun q hq=>by simp [h q hq])] at A
 --> A : (bohrLevel 18 2 * ∫ (x : Space), f x ^ 2) - 0 ≤ form₁ (fun x => -18 / ‖x - pt (nuc 0)‖) f f
 rw [show hydrogenShells 0=∅ by decide,sum_empty] at B
 --> B : (bohrLevel 6 0 * ∫ (x : Space), f x ^ 2) - 0 ≤ form₁ (fun x => -6 / ‖x - pt (nuc 1)‖) f f
 rw [form₁_self (by fun_prop) hf.trial] at A B ⊢
 --> A : … ≤ (∫ (x : Space), gradSq f x) / 2 + ∫ (x : Space), -18 / ‖x - pt (nuc 0)‖ * f x ^ 2
 --> B : … ≤ (∫ (x : Space), gradSq f x) / 2 + ∫ (x : Space), -6 / ‖x - pt (nuc 1)‖ * f x ^ 2
 --> ⊢ -18 * ∫ (x : Space), f x ^ 2 ≤ (∫ (x : Space), gradSq f x) / 2 + ∫ (x : Space), vv x * f x ^ 2
 have E (x):vv x*f x^2=2/3*(-18/‖x-pt (nuc 0)‖*f x^2)+1/3*(-6/‖x-pt (nuc 1)‖*f x^2):=by unfold vv;/-> ⊢ (-12 / ‖x - pt (nuc 0)‖ + -2 / ‖x - pt (nuc 1)‖) * f x ^ 2 = … -/ ring
 simp only [E]
 --> ⊢ -18 * ∫ (x : Space), f x ^ 2 ≤ (∫ (x : Space), gradSq f x) / 2 + ∫ (x : Space), 2 / 3 * (-18 / ‖x - pt (nuc 0)‖ * f x ^ 2) + 1 / 3 * (-6 / ‖x - pt (nuc 1)‖ * f x ^ 2)
 rw [integral_add (by fun_prop) (by fun_prop),integral_const_mul,integral_const_mul]
 --> ⊢ -18 * ∫ (x : Space), f x ^ 2 ≤ (∫ (x : Space), gradSq f x) / 2 + ((2 / 3 * ∫ (a : Space), -18 / ‖a - pt (nuc 0)‖ * f a ^ 2) + 1 / 3 * ∫ (a : Space), -6 / ‖a - pt (nuc 1)‖ * f a ^ 2)
 norm_num [bohrLevel] at A B
 --> A : -(18 * ∫ (x : Space), f x ^ 2) ≤ …;  B : -(18 * ∫ (x : Space), f x ^ 2) ≤ …
 linarith
lemma vvE(y:Space):-(nuclei.map fun n=>n.1/‖y-n.2‖).sum=vv y:=by
 have a:pt (nuc 0)=!₂[0,0,-0.186]:=by ext k;/-> k : Fin 3  ⊢ (pt (nuc 0)).ofLp k = !₂[0, 0, -0.186].ofLp k -/ fin_cases k <;> simp [pt,nuc]
 have b:pt (nuc 1)=!₂[0,0,1.114]:=by ext k;/-> k : Fin 3  ⊢ (pt (nuc 1)).ofLp k = !₂[0, 0, 1.114].ofLp k -/ fin_cases k <;> simp [pt,nuc]
 simp [nuclei,vv,a,b];/-> ⊢ -(2 / ‖y - !₂[0, 0, 1.114]‖) + -(12 / ‖y - !₂[0, 0, -0.186]‖) = -12 / ‖y - !₂[0, 0, -0.186]‖ + -2 / ‖y - !₂[0, 0, 1.114]‖ -/ ring
lemma nrE:nuclearRepulsion nuclei=240/13:=by
 simp [nuclearRepulsion,nuclei,EuclideanSpace.norm_eq,Fin.sum_univ_three,Real.sqrt_sq_eq_abs]
 --> ⊢ 12 * 2 / |-0.186 - 1.114| = 240 / 13
 norm_num
end
end

-- Module B
def B.Facts : Prop :=
  (Numerics.psd (4 : ℕ) fun «i» «j» : ℕ => (((-(Numerics.«QQ» «i» «j» (18 : ℝ) (0 : ℝ))) - (Numerics.«GG» «i» «j»)) - (if («i» = «j») then (0.00001 : ℝ) else (0 : ℝ)))) ∧
  (((Numerics.«QQ» (4 : ℕ) (4 : ℕ) (72 : ℝ) (-(51.97 : ℝ)))) ≤ (-(1 : ℝ))) ∧
  (((((10001 : ℝ) * … (the rest restates the numerics in Lean)
section
open QM QM.ECG Numerics Finset
lemma few1(h:B.Facts):FewBelow Trial (form₁ vv) (-20.03) 1:=by
 have Q (i) {f} (hf:Trial f):form₁ vv (uu i) f- -18*(∫ x,uu i x*f x)=∫ x,(ob 0 i 1 18 (-12) x+ob 1 i 0 0 (-2) x)*f x:=by linarith [actE i 18 0 hf]
 refine (((isL2Form_form₁ vvW).shift (-18)).goerisch (k:=1) (n:=4) (u:=uu) (G:=GG) (ε:=0.00001) (r:=fun f=>2.03*∫ x,f x^2) (by simpa only [FewBelow,sq] using few5) (fun i _=>uuT i) (by norm_num) (by simp) (fun f hf c=>?_) ?_).mono fun f hf=>⟨hf,by simp only [sq];intro h;/-> f : Space → ℝ;  hf : Trial f;  h : 0 ≤ (form₁ vv f f - -18 * ∫ (x : Space), f x * f x) + 2.03 * ∫ (x : Space), f x * f x  ⊢ 0 ≤ form₁ vv f f - -20.03 * ∫ (x : Space), f x * f x -/ linarith⟩
 --> f : Space → ℝ;  hf : Trial f;  c : ℕ → ℝ
 --> ⊢ 2 * ∑ i ∈ range 4, c i * (form₁ vv (uu i) f - -18 * ∫ (x : Space), uu i x * f x) - quad 4 GG c ≤ 2.03 * ∫ (x : Space), f x ^ 2
 · let X (n t e z x):=∑ i∈range 4,c i*ob n i t e z x
   have S (n t e z):∫ x,X n t e z x*X n t e z x=quad 4 (fun i j=>el n i t e z j t e z) c:=by
    simp only [X];rw [integral_sum_mul_sum _ _ _ _ (by intros;fun_prop)];/-> ⊢ ∑ i ∈ range 4, ∑ j ∈ range 4, (c i * ∫ (x : Space), ob n i t e z x * ob n j t e z x) * c j = … -/ simp only [elE,quad]
   have T:∑ i∈range 4,c i*(∫ x,(ob 0 i 1 18 (-12) x+ob 1 i 0 0 (-2) x)*f x)=∫ x,(X 0 1 18 (-12) x+X 1 0 0 (-2) x)*f x:=by
    simp only [←integral_const_mul]
    --> ⊢ ∑ x ∈ range 4, ∫ (a : Space), c x * ((ob 0 x 1 18 (-12) a + ob 1 x 0 0 (-2) a) * f a) = …
    rw [←integral_finsetSum _ (by intros;/-> i✝ : ℕ;  a✝ : i✝ ∈ range 4  ⊢ Integrable (fun a => c i✝ * ((ob 0 i✝ 1 18 (-12) a + ob 1 i✝ 0 0 (-2) a) * f a)) volume -/ fun_prop)]
    --> ⊢ ∫ (a : Space), ∑ i ∈ range 4, c i * ((ob 0 i 1 18 (-12) a + ob 1 i 0 0 (-2) a) * f a) = …
    congr 1;ext x;simp only [X,sum_range_succ,sum_range_zero];ring
   have I:∫ x,2*((X 0 1 18 (-12) x+X 1 0 0 (-2) x)*f x)≤∫ x,201/2.03*(X 0 1 18 (-12) x*X 0 1 18 (-12) x)+1.005/2.03*(X 1 0 0 (-2) x*X 1 0 0 (-2) x)+2.03*f x^2:=by
    refine integral_mono (by unfold X;fun_prop) (by unfold X;fun_prop) fun x=>?_
    --> x : Space
    --> ⊢ 2 * ((X 0 1 18 (-12) x + X 1 0 0 (-2) x) * f x) ≤ 201 / 2.03 * (X 0 1 18 (-12) x * X 0 1 18 (-12) x) + 1.005 / 2.03 * (X 1 0 0 (-2) x * X 1 0 0 (-2) x) + 2.03 * f x ^ 2
    have a:=sq_nonneg (X 0 1 18 (-12) x+X 1 0 0 (-2) x-203/100*f x)
    --> a : 0 ≤ (X 0 1 18 (-12) x + X 1 0 0 (-2) x - 203 / 100 * f x) ^ 2
    have b:=sq_nonneg (200*X 0 1 18 (-12) x-X 1 0 0 (-2) x)
    --> b : 0 ≤ (200 * X 0 1 18 (-12) x - X 1 0 0 (-2) x) ^ 2
    norm_num;/-> ⊢ … ≤ 20100 / 203 * … + 201 / 406 * (X 1 0 0 (-2) x * X 1 0 0 (-2) x) + 203 / 100 * f x ^ 2 -/ linarith
   rw [integral_add (by unfold X;fun_prop) (by fun_prop),integral_add (by unfold X;fun_prop) (by unfold X;fun_prop)] at I
   --> I : … ≤ ((∫ (a : Space), 201 / 2.03 * (X 0 1 18 (-12) a * X 0 1 18 (-12) a)) + ∫ (a : Space), 1.005 / 2.03 * (X 1 0 0 (-2) a * X 1 0 0 (-2) a)) + ∫ (a : Space), 2.03 * f a ^ 2
   simp only [integral_const_mul,S] at I
   --> I : 2 * ∫ (a : Space), (X 0 1 18 (-12) a + X 1 0 0 (-2) a) * f a ≤ 201 / 2.03 * quad 4 (fun i j => el 0 i 1 18 (-12) j 1 18 (-12)) c + 1.005 / 2.03 * quad 4 (fun i j => el 1 i 0 0 (-2) j 0 0 (-2)) c + 2.03 * ∫ (a : Space), f a ^ 2
   simp only [Q _ hf,T]
   --> ⊢ (2 * ∫ (x : Space), (X 0 1 18 (-12) x + X 1 0 0 (-2) x) * f x) - quad 4 GG c ≤ 2.03 * ∫ (x : Space), f x ^ 2
   simp only [quad,GG,sum_range_succ,sum_range_zero] at I ⊢
   norm_num at I ⊢
   linarith
 --> ⊢ psd 4 fun i j => -(form₁ vv (uu i) (uu j) - -18 * ∫ (x : Space), uu i x * uu j x) - GG i j - if i = j then 1e-5 else 0
 · simp only [Q _ (uuT _),crossE];/-> ⊢ psd 4 fun i j => -(el 0 i 1 18 (-12) j 0 1 0 + el 1 i 0 0 (-2) j 0 1 0) - GG i j - if i = j then 1e-5 else 0 -/ exact h.1
lemma rrE {k:ℝ} (h:0<k) (s:Space):∫ y:Config 2,‖y 0-y 1‖*(gs k⁻¹ s (y 0)*gs k⁻¹ s (y 1))=RR k:=by
 have A:=avg_sq_div_norm (u:=![1,-1]) (dpos 2 h) (by simp) (fun _=>s) ![1,-1] 0 0
 have I:(Matrix.diagonal fun _:Fin 2=>k)⁻¹=Matrix.diagonal fun _=>k⁻¹:=Matrix.inv_eq_right_inv (by simp [h.ne'])
 --> I : (Matrix.diagonal fun x => k)⁻¹ = Matrix.diagonal fun x => k⁻¹
 have E (r:ℝ):r^2/r=r:=by rw [sq,mul_self_div_self]
 rw [avg,I] at A
 simp [E,combo,cov,gauss,←sub_eq_add_neg] at A
 --> A : (∫ (x : Config 2), ‖x 0 - x 1‖ * Real.exp (-(k⁻¹ * ‖x 1 - s‖ ^ 2) - k⁻¹ * ‖x 0 - s‖ ^ 2)) / √(Real.pi ^ 2 * k ^ 2) ^ 3 = qm_avg_sq_div (k + k) (k + k) (k + k) 0 0 0
 rw [div_eq_iff (by positivity)] at A
 --> A : ∫ (x : Config 2), … = … * √(Real.pi ^ 2 * k ^ 2) ^ 3
 rw [RR,mul_comm,←A]
 --> ⊢ … = ∫ (x : Config 2), ‖x 0 - x 1‖ * Real.exp (-(k⁻¹ * ‖x 1 - s‖ ^ 2) - k⁻¹ * ‖x 0 - s‖ ^ 2)
 simp only [gs,←Real.exp_add]
 --> ⊢ ∫ (y : Config 2), ‖y 0 - y 1‖ * Real.exp (-k⁻¹ * ‖y 0 - s‖ ^ 2 + -k⁻¹ * ‖y 1 - s‖ ^ 2) = …
 congr 1;ext y;congr 2;/-> y : Config 2  ⊢ -k⁻¹ * ‖y 0 - s‖ ^ 2 + -k⁻¹ * ‖y 1 - s‖ ^ 2 = -(k⁻¹ * ‖y 1 - s‖ ^ 2) - k⁻¹ * ‖y 0 - s‖ ^ 2 -/ ring
lemma pairB(h:B.Facts) {f:Config 2→ℝ} (hf:Test f):5.53*(∫ y,uu 5 (y 0)*uu 5 (y 1)*f y)^2≤∫ y,1/‖y 0-y 1‖*f y^2:=by
 obtain ⟨-,-,-,-,-,z,r⟩:=h
 --> z : ∀ p < 139, ec 5 (p + 1) = 0;  r : ec 5 0 ^ 4 * RR (1 / (2 * ea 5 0)) ≤ 0.1807 ∧ True
 have U (x):uu 5 x=ec 5 0*bs 5 0 x:=by
  rw [uu,sum_range_succ',sum_eq_zero (fun p hp=>by rw [z p (by simpa using hp),zero_mul]),zero_add]
 have p:=eap 5 0
 --> p : 0 < ea 5 0
 have R:∫ y:Config 2,‖y 0-y 1‖*(uu 5 (y 0)*uu 5 (y 1)*(uu 5 (y 0)*uu 5 (y 1)))≤0.1807:=by
  refine le_trans (le_of_eq ?_) r.1
  --> ⊢ … = ec 5 0 ^ 4 * RR (1 / (2 * ea 5 0))
  have E (x):gs (1/(2*ea 5 0))⁻¹ (pt (es 5 0)) x=bs 5 0 x*bs 5 0 x:=by
   simp only [bs,gs,←Real.exp_add,one_div,inv_inv];congr 1;/-> ⊢ -(2 * ea 5 0) * ‖x - pt (es 5 0)‖ ^ 2 = -ea 5 0 * ‖x - pt (es 5 0)‖ ^ 2 + -ea 5 0 * ‖x - pt (es 5 0)‖ ^ 2 -/ ring
  rw [←rrE (by positivity) (pt (es 5 0)),←integral_const_mul]
  --> ⊢ … = ∫ (a : Config 2), ec 5 0 ^ 4 * (‖a 0 - a 1‖ * (gs (1 / (2 * ea 5 0))⁻¹ (pt (es 5 0)) (a 0) * gs (1 / (2 * ea 5 0))⁻¹ (pt (es 5 0)) (a 1)))
  simp only [E,U];congr 1;ext y;/-> y : Config 2  ⊢ ‖y 0 - y 1‖ * (ec 5 0 * bs 5 0 (y 0) * (ec 5 0 * bs 5 0 (y 1)) * (ec 5 0 * bs 5 0 (y 0) * (ec 5 0 * bs 5 0 (y 1)))) = ec 5 0 ^ 4 * (‖y 0 - y 1‖ * (bs 5 0 (y 0) * bs 5 0 (y 0) * (bs 5 0 (y 1) * bs 5 0 (y 1)))) -/ ring
 have T:Trial fun y:Config 2=>uu 5 (y 0)*uu 5 (y 1):=by fun_prop
 have A:=bazley (n:=1) (g:=fun _ (y:Config 2)=>uu 5 (y 0)*uu 5 (y 1)) (W:=fun y=>1/‖y 0-y 1‖) (f:=f) (ae_distinct.mono fun y h=>by simpa [sub_eq_zero] using h 0 1 (by decide)) (by fun_prop) (by intros;fun_prop) (by intros;simp only [one_div,inv_inv];fun_prop) (fun _=>5.53*∫ y,uu 5 (y 0)*uu 5 (y 1)*f y)
 --> A : ((2 * ∑ i ∈ range 1, (5.53 * ∫ (y : Config 2), uu 5 (y 0) * uu 5 (y 1) * f y) * ∫ (x : Config 2), uu 5 (x 0) * uu 5 (x 1) * f x) - quad 1 (fun i j => ∫ (x : Config 2), (1 / ‖x 0 - x 1‖)⁻¹ * (uu 5 (x 0) * uu 5 (x 1) * (uu 5 (x 0) * uu 5 (x 1)))) fun x => 5.53 * ∫ (y : Config 2), uu 5 (y 0) * uu 5 (y 1) * f y) ≤ ∫ (x : Config 2), 1 / ‖x 0 - x 1‖ * f x ^ 2
 simp only [quad,sum_range_one,inv_div,div_one] at A
 --> A : 2 * (… * …) - ((5.53 * ∫ (y : Config 2), uu 5 (y 0) * uu 5 (y 1) * f y) * ∫ (x : Config 2), ‖x 0 - x 1‖ * (uu 5 (x 0) * uu 5 (x 1) * (uu 5 (x 0) * uu 5 (x 1)))) * (5.53 * ∫ (y : Config 2), uu 5 (y 0) * uu 5 (y 1) * f y) ≤ …
 have s:=sq_nonneg (∫ y,uu 5 (y 0)*uu 5 (y 1)*f y)
 --> s : 0 ≤ (∫ (y : Config 2), uu 5 (y 0) * uu 5 (y 1) * f y) ^ 2
 nlinarith [mul_le_mul_of_nonneg_left R s]
lemma approx {G:Space→ℝ} (D:Decays₂ G):∃ g,Test g ∧ ∫ x,(G x-g x)^2≤1e-14:=by
 have M:MemLp G 2:=D.memLp
 obtain ⟨g,a,b,c⟩:=M.exist_eLpNorm_sub_le (by simp) (by simp) (ε:=1e-7) (by norm_num)
 --> g : Space → ℝ;  a : HasCompactSupport g;  b : ContDiff ℝ (↑⊤) g
 --> c : eLpNorm (G - g) 2 volume ≤ ENNReal.ofReal 1e-7
 have T:Test g:=⟨b,a⟩
 refine ⟨g,T,?_⟩
 --> ⊢ ∫ (x : Space), (G x - g x) ^ 2 ≤ 1e-14
 rw [(M.sub T.trial.memLp).eLpNorm_eq_integral_rpow_norm (by simp) (by simp),ENNReal.ofReal_le_ofReal_iff (by norm_num)] at c
 --> c : (∫ (a : Space), ‖(G - g) a‖ ^ ENNReal.toReal 2) ^ (ENNReal.toReal 2)⁻¹ ≤ 1e-7
 norm_num [←Real.sqrt_eq_rpow,Real.sqrt_le_iff] at c ⊢
 --> c : ∫ (a : Space), (G a - g a) ^ 2 ≤ 1 / 100000000000000
 --> ⊢ ∫ (x : Space), (G x - g x) ^ 2 ≤ 1 / 100000000000000
 exact c
lemma oneB(h:B.Facts) {ψ:Config 4→ℝ} (T:Test ψ) (P:Pauli 2 ψ) (N:∫ x,ψ x^2=1) (s) (hs:spinCount 4 2 s=2):
 -88.34≤(∑ i with spin 2 i=s,((∫ x,gradSqOf i ψ x)/2+∫ x,vv (x i)*ψ x^2))+5.53*spinRdm₁ 2 ψ s (uu 5) (uu 5):=by
 have F:=few1 h
 --> F : FewBelow Trial (form₁ vv) (-20.03) 1
 obtain ⟨-,a,b,c,d,-⟩:=h
 --> a : QQ 4 4 72 (-51.97) ≤ -1
 --> b : 10001 * el 0 4 1 72 (-12) 4 1 72 (-12) + 1.0001 * el 1 4 0 (-51.97) (-2) 4 0 (-51.97) (-2) ≤ 53.53
 --> c : 7.15 ≤ QQ 4 5 72 (-51.97);  d : |el 0 5 0 1 0 5 0 1 0 - 1| ≤ 1e-6
 let G (x):=ob 0 4 1 72 (-12) x+ob 1 4 0 (-51.97) (-2) x
 have D:Decays₂ G:=by unfold G;/-> ⊢ Decays₂ fun x => ob 0 4 1 72 (-12) x + ob 1 4 0 (-51.97) (-2) x -/ fun_prop
 have Q {f} (hf:Trial f):form₁ vv (uu 4) f- -20.03*(∫ x,uu 4 x*f x)=∫ x,G x*f x:=by
  rw [←actE 4 72 (-51.97) hf];/-> ⊢ … = form₁ vv (uu 4) f + (72 + -51.97) * ∫ (x : Space), uu 4 x * f x -/ ring
 have C (j):∫ x,G x*uu j x=QQ 4 j 72 (-51.97):=crossE ..
 have O:=((isL2Form_form₁ vvW).shift (-20.03)).finite_rank_le (n:=1) (u:=fun _=>uu 4) (d:=fun _=>1) (by simpa only [FewBelow,sq] using F) (fun _ _=>uuT 4) (by simp) (by
  --> ⊢ psd 1 fun i j => -(form₁ vv (uu 4) (uu 4) - -20.03 * ∫ (x : Space), uu 4 x * uu 4 x) - if i = j then 1 else 0
  intro x;simp only [sum_range_one,Q (uuT 4),C,if_true];/-> x : ℕ → ℝ  ⊢ 0 ≤ x 0 * (-QQ 4 4 72 (-51.97) - 1) * x 0 -/ nlinarith [mul_le_mul_of_nonneg_left a (sq_nonneg (x 0))])
 --> O : ∀ (f : Space → ℝ), Trial f → 0 ≤ (form₁ vv f f - -20.03 * ∫ (x : Space), f x * f x) + ∑ i ∈ range 1, (form₁ vv (uu 4) f - -20.03 * ∫ (x : Space), uu 4 x * f x) ^ 2 / 1
 have S:∫ x,G x*G x≤53.53:=by
  refine le_trans ?_ b
  --> ⊢ ∫ (x : Space), G x * G x ≤ 10001 * el 0 4 1 72 (-12) 4 1 72 (-12) + 1.0001 * el 1 4 0 (-51.97) (-2) 4 0 (-51.97) (-2)
  simp only [←elE,←integral_const_mul]
  --> ⊢ ∫ (x : Space), G x * G x ≤ (∫ (a : Space), 10001 * (ob 0 4 1 72 (-12) a * ob 0 4 1 72 (-12) a)) + ∫ (a : Space), 1.0001 * (ob 1 4 0 (-51.97) (-2) a * ob 1 4 0 (-51.97) (-2) a)
  rw [←integral_add (by fun_prop) (by fun_prop)]
  --> ⊢ ∫ (x : Space), G x * G x ≤ ∫ (a : Space), … + …
  refine integral_mono (by fun_prop) (by fun_prop) fun x=>?_
  --> x : Space
  --> ⊢ G x * G x ≤ 10001 * (ob 0 4 1 72 (-12) x * ob 0 4 1 72 (-12) x) + 1.0001 * (ob 1 4 0 (-51.97) (-2) x * ob 1 4 0 (-51.97) (-2) x)
  simp only [G];/-> ⊢ (ob 0 4 1 72 (-12) x + ob 1 4 0 (-51.97) (-2) x) * (ob 0 4 1 72 (-12) x + ob 1 4 0 (-51.97) (-2) x) ≤ … -/ nlinarith only [sq_nonneg (10000*ob 0 4 1 72 (-12) x-ob 1 4 0 (-51.97) (-2) x)]
 rw [←C] at c
 --> c : 7.15 ≤ ∫ (x : Space), G x * uu 5 x
 simp only [←elE,←uuE,abs_le] at d
 --> d : -1e-6 ≤ (∫ (x : Space), uu 5 x * uu 5 x) - 1 ∧ (∫ (x : Space), uu 5 x * uu 5 x) - 1 ≤ 1e-6
 clear_value G
 obtain ⟨g,tg,hg⟩:=approx D
 --> g : Space → ℝ;  tg : Test g;  hg : ∫ (x : Space), (G x - g x) ^ 2 ≤ 1e-14
 have cs {f:Space→ℝ} (hf:Trial f):((∫ x,G x*f x)-∫ x,g x*f x)^2≤1e-14*∫ x,f x*f x:=by
  rw [←integral_sub (by fun_prop) (by fun_prop)]
  --> ⊢ (∫ (a : Space), G a * f a - g a * f a) ^ 2 ≤ 1e-14 * ∫ (x : Space), f x * f x
  simp only [←sub_mul,←sq]
  --> ⊢ (∫ (a : Space), (G a - g a) * f a) ^ 2 ≤ 1e-14 * ∫ (x : Space), f x ^ 2
  exact (cauchy_schwarz (Decays₂.memLp (by fun_prop)) hf.memLp).trans (mul_le_mul_of_nonneg_right hg (by positivity))
 have S':∫ x,g x*g x≤∫ x,1.00001*(G x*G x)+100001*(G x-g x)^2:=
  integral_mono (by fun_prop) (by fun_prop) fun x=>by dsimp only;/-> x : Space  ⊢ g x * g x ≤ 1.00001 * (G x * G x) + 100001 * (G x - g x) ^ 2 -/ nlinarith only [sq_nonneg (G x+100000*(G x-g x))]
 rw [integral_add (by fun_prop) (by fun_prop),integral_const_mul,integral_const_mul] at S'
 --> S' : ∫ (x : Space), g x * g x ≤ (1.00001 * ∫ (a : Space), G a * G a) + 100001 * ∫ (a : Space), (G a - g a) ^ 2
 have c':7.14999≤∫ x,g x*uu 5 x:=by nlinarith only [cs (uuT 5),c,d.2,sq_nonneg ((∫ x,G x*uu 5 x)-(∫ x,g x*uu 5 x)-0.00001)]
 have R:Rapid ψ:=by fun_prop
 have rg:Rapid g:=by fun_prop
 have ru:Rapid (uu 5):=(uuT 5).rapid
 have L:=lift_spin (up:=2) (t:=range 1) (M:=fun _ _=>1.00001) (f:=fun _=>g) (e:= -20.0301) s (by norm_num) T vvW (fun _ _=>rg) (fun f hf=>by
  --> f : Space → ℝ;  hf : Test f
  --> ⊢ -20.0301 * ∫ (y : Space), f y ^ 2 ≤ form₁ vv f f + ∑ a ∈ range 1, ∑ b ∈ range 1, 1.00001 * ((∫ (y : Space), g y * f y) * ∫ (y : Space), g y * f y)
  have o:=O f hf.trial
  --> o : 0 ≤ (form₁ vv f f - -20.03 * ∫ (x : Space), f x * f x) + ∑ i ∈ range 1, (form₁ vv (uu 4) f - -20.03 * ∫ (x : Space), uu 4 x * f x) ^ 2 / 1
  simp only [sum_range_one,Q hf.trial,sq] at o ⊢
  --> o : 0 ≤ … + ((∫ (x : Space), G x * f x) * ∫ (x : Space), G x * f x) / 1
  --> ⊢ -20.0301 * ∫ (y : Space), f y * f y ≤ form₁ vv f f + …
  have n:0≤∫ x,f x*f x:=integral_nonneg fun x=>mul_self_nonneg _
  nlinarith only [o,n,cs hf.trial,sq_nonneg (100000*(∫ x,G x*f x)-100001*∫ x,g x*f x)])
 --> L : (↑(spinCount 4 2 s) * -20.0301 * ∫ (x : Config 4), ψ x ^ 2) - ∑ a ∈ range 1, ∑ b ∈ range 1, 1.00001 * spinRdm₁ 2 ψ s g g ≤ ∑ i with spin 2 i = s, ((∫ (x : Config 4), gradSqOf i ψ x) / 2 + ∫ (x : Config 4), vv (x i) * ψ x ^ 2)
 simp only [sum_range_one,hs,N,Nat.cast_ofNat] at L
 --> L : 2 * -20.0301 * 1 - 1.00001 * spinRdm₁ 2 ψ s g g ≤ …
 have H:=Fock.psd_inner 2 (fun i=>Fock.create s (if i=0 then g else uu 5) (Fock.embed 2 ψ)) (fun i=>if i=0 then 1 else -(221200/300003))
 --> H : 0 ≤ ∑ i ∈ range 2, ∑ j ∈ range 2, (if i = 0 then 1 else -(221200 / 300003)) * (fun i j => inner ℝ ((Fock.create s (if i = 0 then g else uu 5)) (Fock.embed 2 ψ)) ((Fock.create s (if j = 0 then g else uu 5)) (Fock.embed 2 ψ))) i j * if j = 0 then 1 else -(221200 / 300003)
 have H2:=Fock.psd_inner 2 (fun i=>Fock.destroy s (if i=0 then g else uu 5) (Fock.embed 2 ψ)) (fun i=>if i=0 then 1 else -7.5)
 --> H2 : 0 ≤ ∑ i ∈ range 2, ∑ j ∈ range 2, (if i = 0 then 1 else -7.5) * (fun i j => inner ℝ ((Fock.destroy s (if i = 0 then g else uu 5)) (Fock.embed 2 ψ)) ((Fock.destroy s (if j = 0 then g else uu 5)) (Fock.embed 2 ψ))) i j * if j = 0 then 1 else -7.5
 simp only [sum_range_succ,sum_range_zero,if_true,one_ne_zero,if_false,Fock.inner_create₁ s P R,Fock.inner_destroy₁ s P R,rg,ru,N] at H H2
 --> H : 0 ≤ 0 + (0 + 1 * ((∫ (y : Space), g y * g y) * 1 - spinRdm₁ 2 ψ s g g) * 1 + 1 * ((∫ (y : Space), g y * uu 5 y) * 1 - spinRdm₁ 2 ψ s g (uu 5)) * -(221200 / 300003)) + (0 + -(221200 / 300003) * ((∫ (y : Space), uu 5 y * g y) * 1 - spinRdm₁ 2 ψ s (uu 5) g) * 1 + -(221200 / 300003) * ((∫ (y : Space), uu 5 y * uu 5 y) * 1 - spinRdm₁ 2 ψ s (uu 5) (uu 5)) * -(221200 / 300003))
 --> H2 : 0 ≤ 0 + (0 + 1 * spinRdm₁ 2 ψ s g g * 1 + 1 * spinRdm₁ 2 ψ s g (uu 5) * -7.5) + (0 + -7.5 * spinRdm₁ 2 ψ s (uu 5) g * 1 + -7.5 * spinRdm₁ 2 ψ s (uu 5) (uu 5) * -7.5)
 have sy:∫ x,uu 5 x*g x=∫ x,g x*uu 5 x:=by simp only [mul_comm]
 linarith [d.1,d.2]
lemma lowB(h:B.Facts):Claim (-163.749):=by
 refine (regular_molecule 4 2 nuclei).le_groundEnergy_iff_states.2 fun ψ ⟨a,b,P,N⟩=>?_
 --> ψ : (Fin 4 → Space) → ℝ;  x✝ : (molecule 4 2 nuclei).IsState ψ;  a : ContDiff ℝ (↑⊤) ψ
 --> b : HasCompactSupport ψ;  P : (molecule 4 2 nuclei).Allowed ψ;  N : ∫ (x : Fin 4 → Space), ψ x ^ 2 = 1
 --> ⊢ -163.749 ≤ (molecule 4 2 nuclei).energy ψ
 change Pauli 2 ψ at P
 have T:Test ψ:=⟨a,b⟩
 have R:Rapid ψ:=by fun_prop
 have r:Rapid (uu 5):=(uuT 5).rapid
 have A:=add_spins (sub_le_iff_le_add.2 (oneB h T P N 0 rfl)) (sub_le_iff_le_add.2 (oneB h T P N 1 rfl))
 --> A : -88.34 - 5.53 * spinRdm₁ 2 ψ 0 (uu 5) (uu 5) + (-88.34 - 5.53 * spinRdm₁ 2 ψ 1 (uu 5) (uu 5)) ≤ ∑ i, ((∫ (x : Config 4), gradSqOf i ψ x) / 2 + ∫ (x : Config 4), vv (x i) * ψ x ^ 2)
 have W:=lift_pairs (I:=range 1) (M:=fun _ _=>5.53) (f:=fun _=>uu 5) (g:=fun _=>uu 5) (w:=fun y=>1/‖y 0-y 1‖) 1 0 P T (by fun_prop) (fun _ _=>⟨r,r⟩) (fun f hf _=>by simpa only [sum_range_one,sq] using pairB h hf)
 --> W : ∑ a ∈ range 1, ∑ b ∈ range 1, 5.53 * spinRdm₂ 2 ψ 1 0 (uu 5) (uu 5) (uu 5) (uu 5) ≤ ∑ i with spin 2 i = 1, ∑ j with spin 2 j = 0 ∧ j ≠ i, ∫ (x : Config 4), 1 / ‖![x i, x j] 0 - ![x i, x j] 1‖ * ψ x ^ 2
 have d:=h.2.2.2.2.1
 --> d : |el 0 5 0 1 0 5 0 1 0 - 1| ≤ 1e-6
 simp only [←elE,←uuE,abs_le] at d
 --> d : -1e-6 ≤ (∫ (x : Space), uu 5 x * uu 5 x) - 1 ∧ (∫ (x : Space), uu 5 x * uu 5 x) - 1 ≤ 1e-6
 have car (s) (v:Fock):inner ℝ (Fock.create s (uu 5) v) (Fock.create s (uu 5) v)=(∫ x,uu 5 x*uu 5 x)*inner ℝ v v-inner ℝ (Fock.destroy s (uu 5) v) (Fock.destroy s (uu 5) v):=by
  rw [Fock.inner_create,Fock.destroy_create _ _ _ r r,inner_sub_right,real_inner_smul_right,←Fock.inner_destroy,if_pos rfl]
 have H:=real_inner_self_nonneg.trans_eq (car 1 (Fock.create 0 (uu 5) (Fock.embed 2 ψ)))
 --> H : 0 ≤ (∫ (x : Space), uu 5 x * uu 5 x) * inner ℝ ((Fock.create 0 (uu 5)) (Fock.embed 2 ψ)) ((Fock.create 0 (uu 5)) (Fock.embed 2 ψ)) - inner ℝ ((Fock.destroy 1 (uu 5)) ((Fock.create 0 (uu 5)) (Fock.embed 2 ψ))) ((Fock.destroy 1 (uu 5)) ((Fock.create 0 (uu 5)) (Fock.embed 2 ψ)))
 simp only [Fock.destroy_create _ _ _ r r,one_ne_zero,if_false,zero_smul,zero_sub,inner_neg_neg,car,Fock.inner_destroy₂ _ _ P R r r r r,Fock.inner_destroy₁ _ P R r r,Fock.inner_embed P R R] at H
 --> H : 0 ≤ (∫ (x : Space), uu 5 x * uu 5 x) * (((∫ (x : Space), uu 5 x * uu 5 x) * ∫ (x : Config 4), ψ x * ψ x) - spinRdm₁ 2 ψ 0 (uu 5) (uu 5)) - ((∫ (x : Space), uu 5 x * uu 5 x) * spinRdm₁ 2 ψ 1 (uu 5) (uu 5) - spinRdm₂ 2 ψ 1 0 (uu 5) (uu 5) (uu 5) (uu 5))
 rw [show ∫ x,ψ x*ψ x=1 by simpa only [sq] using N] at H
 --> H : 0 ≤ (∫ (x : Space), uu 5 x * uu 5 x) * ((∫ (x : Space), uu 5 x * uu 5 x) * 1 - spinRdm₁ 2 ψ 0 (uu 5) (uu 5)) - …
 have n (s):=real_inner_self_nonneg.trans_eq (Fock.inner_destroy₁ s P R r r)
 --> n : ∀ (s : ℕ), 0 ≤ spinRdm₁ 2 ψ s (uu 5) (uu 5)
 have l (s):=spinRdm₁_le s P R r
 --> l : ∀ (s : ℕ), spinRdm₁ 2 ψ s (uu 5) (uu 5) ≤ (∫ (y : Space), uu 5 y ^ 2) * ∫ (x : Config 4), ψ x ^ 2
 simp only [N] at l
 --> l : ∀ (s : ℕ), spinRdm₁ 2 ψ s (uu 5) (uu 5) ≤ (∫ (y : Space), uu 5 y ^ 2) * 1
 simp only [sq] at l
 --> l : ∀ (s : ℕ), spinRdm₁ 2 ψ s (uu 5) (uu 5) ≤ (∫ (y : Space), uu 5 y * uu 5 y) * 1
 have K:spinRdm₁ 2 ψ 0 (uu 5) (uu 5)+spinRdm₁ 2 ψ 1 (uu 5) (uu 5)-1.00001≤ spinRdm₂ 2 ψ 1 0 (uu 5) (uu 5) (uu 5) (uu 5):=by nlinarith only [H,d.1,d.2,n 0,n 1,l 0,l 1]
 have E (x:Config 4):(molecule 4 2 nuclei).potential x*ψ x^2=(∑ i,∑ j∈Iio i,1/‖x i-x j‖*ψ x^2)+(∑ i,vv (x i)*ψ x^2)+240/13*ψ x^2:=by
  simp only [molecule,coulomb,nrE,←vvE,←sum_mul,sum_sub_distrib,sum_neg_distrib];/-> ⊢ (∑ x_1, ∑ j < x_1, 1 / ‖x x_1 - x j‖ - ∑ x_1, (List.map (fun n => n.1 / ‖x x_1 - n.2‖) nuclei).sum + 240 / 13) * ψ x ^ 2 = (∑ i, ∑ i_1 < i, 1 / ‖x i - x i_1‖) * ψ x ^ 2 + (-∑ x_1, (List.map (fun n => n.1 / ‖x x_1 - n.2‖) nuclei).sum) * ψ x ^ 2 + 240 / 13 * ψ x ^ 2 -/ ring
 rw [energy_eq (regular_molecule 4 2 nuclei).weight T.trial]
 --> ⊢ -163.749 ≤ ∑ i, (∫ (x : Config 4), gradSqOf i ψ x) / (2 * (molecule 4 2 nuclei).mass i) + ∫ (x : Fin 4 → Space), (molecule 4 2 nuclei).potential x * ψ x ^ 2
 simp only [E]
 --> ⊢ -163.749 ≤ … + ∫ (x : Fin 4 → Space), ∑ i, ∑ j < i, 1 / ‖x i - x j‖ * ψ x ^ 2 + ∑ i, vv (x i) * ψ x ^ 2 + 240 / 13 * ψ x ^ 2
 simp (disch:=intros;fun_prop) only [integral_add,integral_finsetSum,integral_const_mul,N]
 --> ⊢ -163.749 ≤ … + (((∑ x, ∑ i < x, ∫ (a : Fin 4 → Space), 1 / ‖a x - a i‖ * ψ a ^ 2) + ∑ i, ∫ (a : Fin 4 → Space), vv (a i) * ψ a ^ 2) + 240 / 13 * 1)
 have p (i j:Fin 4):0≤∫ x:Config 4,‖x i-x j‖⁻¹*ψ x^2:=by positivity
 simp only [sum_filter,Fin.sum_univ_four] at W A
 --> A : … ≤ ((∫ (x : Config 4), gradSqOf 0 ψ x) / 2 + ∫ (x : Config 4), vv (x 0) * ψ x ^ 2) + ((∫ (x : Config 4), gradSqOf 1 ψ x) / 2 + ∫ (x : Config 4), vv (x 1) * ψ x ^ 2) + ((∫ (x : Config 4), gradSqOf 2 ψ x) / 2 + ∫ (x : Config 4), vv (x 2) * ψ x ^ 2) + ((∫ (x : Config 4), gradSqOf 3 ψ x) / 2 + ∫ (x : Config 4), vv (x 3) * ψ x ^ 2)
 simp [spin] at W
 --> W : … ≤ ((∫ (x : Config 4), ‖x 2 - x 0‖⁻¹ * ψ x ^ 2) + ∫ (x : Config 4), ‖x 2 - x 1‖⁻¹ * ψ x ^ 2) + ((∫ (x : Config 4), ‖x 3 - x 0‖⁻¹ * ψ x ^ 2) + ∫ (x : Config 4), ‖x 3 - x 1‖⁻¹ * ψ x ^ 2)
 simp [Fin.sum_univ_four,molecule,show Iio (0:Fin 4)=∅ by decide,show Iio (1:Fin 4)={0} by decide,show Iio (2:Fin 4)={0,1} by decide,show Iio (3:Fin 4)={0,1,2} by decide]
 linarith only [A,W,K,p 1 0,p 3 2]
end

-- Module U
def U.Facts : Prop :=
  (∀ «i» : ℕ, «i» < (2 : ℕ) → ((0 : ℝ) < (Numerics.«bW0» «i» «i»))) ∧
  (∀ «i» : ℕ, «i» < (2 : ℕ) → ((0 : ℝ) < (Numerics.«bW1» «i» «i»))) ∧
  ((((((240 : ℝ) / (13 : ℝ)) + (∑ «p» ∈ Finset.range (30 : ℕ), (∑ «q» ∈ Finset.range (30 : ℕ), (((Numerics.«bP0» «p» «q») + (Numerics.«bP1» «p» «q»)) * ((((Numerics.«bT» «p» «q») / (2 : ℝ)) - ((12 : ℝ) * (Numerics.«bV» «p» «q» (0 : ℕ)))) - ((2 : ℝ) * (Numerics.«bV» «p» «q» (1 : ℕ)))))))) + ((∑ «p» ∈ Finset.range (30 : ℕ), (∑ «q» ∈ Finset.range (30 : ℕ), (∑ «r» ∈ Finset.range (30 : ℕ), (∑ «s» ∈ Finset.range (30 : ℕ), ((((((Numerics.«bP0» «p» «q») + (Numerics.«bP1» «p» «q»)) * ((Numerics.«bP0» «r» «s») + (Numerics.«bP1» «r» «s»))) - ((Numerics.«bP0» «p» «s») * (Numerics.«bP0» «q» «r»))) - ((Numerics.«bP1» «p» «s») * (Numerics.«bP1» «q» «r»))) * (Numerics.«bG» «p» «q» «r» «s»)))))) / (2 : ℝ)))) < (-(149.8825 : ℝ))) ∧
  True
section
open QM Numerics Finset
lemma upB(h:U.Facts):quantity< -149.8825:=by
 let b (p):=gto (ba p) (pt (bx p)) (fun _=>0)
 have a (p):0<ba p:=Real.exp_pos _
 have aa (p q):=add_pos (a p) (a q)
 --> aa : ∀ (p q : ℕ), 0 < ba p + ba q
 have T (p):Trial (b p):=by have:=a p;unfold b;/-> this : 0 < ba p  ⊢ Trial (gto (ba p) (pt (bx p)) fun x => 0) -/ fun_prop (disch:=assumption)
 have S (p q):∫ x,b p x*b q x=bS p q:=by rw [gto_overlap (aa p q),Fin.prod_univ_three];/-> ⊢ qm_overlap (ba p) ((pt (bx p)).ofLp 0) 0 (ba q) ((pt (bx q)).ofLp 0) 0 * qm_overlap (ba p) ((pt (bx p)).ofLp 1) 0 (ba q) ((pt (bx q)).ofLp 1) 0 * qm_overlap (ba p) ((pt (bx p)).ofLp 2) 0 (ba q) ((pt (bx q)).ofLp 2) 0 = bS p q -/ rfl
 have V (p q n):∫ x,1/‖x-pt (nuc n)‖*(b p x*b q x)=bV p q n:=by
  rw [gto_coulomb (aa p q)];simp only [hermiteSum,zero_add,sum_range_one,hermiteCoulomb_eq];rfl
 have G (p q r s):∫ x,∫ y,b p x*b q x*(b r y*b s y)/‖x-y‖=bG p q r s:=by
  rw [gto_repulsion (aa p q) (aa r s)];simp [hermiteSum,hermiteCoulomb_eq,bG,bh,bc,pt,productCentre]
 have H (p q):form₁ vv (b p) (b q)=bT p q/2-12*bV p q 0-2*bV p q 1:=by
  have tp:=T p
  --> tp : Trial (b p)
  have tq:=T q
  --> tq : Trial (b q)
  have E (x) (y:ℝ):vv x*y= -12*(1/‖x-pt (nuc 0)‖*y)+ -2*(1/‖x-pt (nuc 1)‖*y):=by unfold vv;/-> ⊢ (-12 / ‖x - pt (nuc 0)‖ + -2 / ‖x - pt (nuc 1)‖) * y = … -/ ring
  rw [form₁_eq vvW tp tq]
  --> ⊢ ∑ k, (∫ (x : Space), pd (unit k) (b p) x * pd (unit k) (b q) x) / 2 + ∫ (x : Space), vv x * (b p x * b q x) = …
  simp only [E]
  --> ⊢ … + ∫ (x : Space), -12 * (1 / ‖x - pt (nuc 0)‖ * (b p x * b q x)) + -2 * (1 / ‖x - pt (nuc 1)‖ * (b p x * b q x)) = …
  rw [integral_add (by fun_prop) (by fun_prop)]
  --> ⊢ … + ((∫ (a : Space), -12 * (1 / ‖a - pt (nuc 0)‖ * (b p a * b q a))) + ∫ (a : Space), -2 * (1 / ‖a - pt (nuc 1)‖ * (b p a * b q a))) = …
  simp only [integral_const_mul,V]
  --> ⊢ … + (-12 * bV p q 0 + -2 * bV p q 1) = …
  simp only [b,gto_slopes (aa p q)]
  --> ⊢ ∑ x, (∏ x_1, if x_1 = x then qm_slopes (ba p) ((pt (bx p)).ofLp x_1) 0 (ba q) ((pt (bx q)).ofLp x_1) 0 else qm_overlap (ba p) ((pt (bx p)).ofLp x_1) 0 (ba q) ((pt (bx q)).ofLp x_1) 0) / 2 + (-12 * bV p q 0 + -2 * bV p q 1) = …
  simp [Fin.sum_univ_three,Fin.prod_univ_three,bT,pt];ring
 have o0:=orbitals_of_gramSchmidt (M:=30) (n:=2) (U:=bU0) (fun p _=>T p) bS (uc 0) bW0 (fun p _ q _=>S p q) (by intros;rw [bW0]) (by intros;rw [bU0]) h.1
 --> o0 : Orbitals 2 (combine 30 b bU0)
 have o1:=orbitals_of_gramSchmidt (M:=30) (n:=2) (U:=bU1) (fun p _=>T p) bS (uc 1) bW1 (fun p _ q _=>S p q) (by intros;rw [bW1]) (by intros;rw [bU1]) h.2.1
 --> o1 : Orbitals 2 (combine 30 b bU1)
 have D:=(elements_molecule 4 2 nuclei).density (P:=bP0) (Q:=bP1) (fun p _=>T p) o0 o1 rfl (fun _ _=>rfl) (fun _ _=>rfl)
 simp only [vvE,H,Pi.mul_apply,G,nrE,form_self] at D
 --> D : (molecule 4 2 nuclei).energy (occupy 4 2 (combine 30 b bU0) (combine 30 b bU1)) = 240 / 13 + ∑ x ∈ range 30, ∑ x_1 ∈ range 30, (bP0 x x_1 + bP1 x x_1) * (bT x x_1 / 2 - 12 * bV x x_1 0 - 2 * bV x x_1 1) + (∑ x ∈ range 30, ∑ x_1 ∈ range 30, ∑ x_2 ∈ range 30, ∑ x_3 ∈ range 30, ((bP0 x x_1 + bP1 x x_1) * (bP0 x_2 x_3 + bP1 x_2 x_3) - bP0 x x_3 * bP0 x_1 x_2 - bP1 x x_3 * bP1 x_1 x_2) * bG x x_1 x_2 x_3) / 2
 obtain ⟨t,p,n⟩:=occupy_spec (N:=4) o0 o1 rfl
 --> t : Trial (occupy 4 2 (combine 30 b bU0) (combine 30 b bU1))
 --> p : Pauli 2 (occupy 4 2 (combine 30 b bU0) (combine 30 b bU1))
 --> n : ∫ (x : Config 4), occupy 4 2 (combine 30 b bU0) (combine 30 b bU1) x ^ 2 = 1
 refine (regular_molecule 4 2 nuclei).groundEnergy_lt ((smoothable_pauli 2).admits t p) ?_
 --> ⊢ (molecule 4 2 nuclei).energy (occupy 4 2 (combine 30 b bU0) (combine 30 b bU1)) < -149.8825 * ∫ (x : Config 4), occupy 4 2 (combine 30 b bU0) (combine 30 b bU1) x ^ 2
 rw [n,D,mul_one];/-> ⊢ 240 / 13 + ∑ x ∈ range 30, ∑ x_1 ∈ range 30, (bP0 x x_1 + bP1 x x_1) * (bT x x_1 / 2 - 12 * bV x x_1 0 - 2 * bV x x_1 1) + (∑ x ∈ range 30, ∑ x_1 ∈ range 30, ∑ x_2 ∈ range 30, ∑ x_3 ∈ range 30, ((bP0 x x_1 + bP1 x x_1) * (bP0 x_2 x_3 + bP1 x_2 x_3) - bP0 x x_3 * bP0 x_1 x_2 - bP1 x x_3 * bP1 x_1 x_2) * bG x x_1 x_2 x_3) / 2 < -149.8825 -/ exact h.2.2.1
end

-- Module Main
theorem Facts.B (h : _root_.Facts) : B.Facts :=
  ⟨h.1, h.2.1, h.2.2.1, h.2.2.2.1, h.2.2.2.2.1, h.2.2.2.2.2.1, h.2.2.2.2.2.2.1, trivial⟩
theorem Facts.U (h : _root_.Facts) : U.Facts :=
  ⟨h.2.2.2.2.2.2.2.1, h.2.2.2.2.2.2.2.2.1, h.2.2.2.2.2.2.2.2.2.1, trivial⟩
section
theorem main : Facts → Claim (-163.749) ∧ ¬Claim (-149.8825) := fun h=>⟨lowB h.B,not_le.2 (upB h.U)⟩
end
```
